# Two shapes of B₂H₅O⁺: bounds proved in Lean

## Problem

I want rigorous lower and upper bounds on the ground-state energy of B₂H₅O⁺ at a geometry A minus that at a geometry B, in hartree. A is the ion B₂H₅O⁺ (SMILES BB[OH2+]) with every distance scaled by about 1.6. B is the ion B₂H₅O⁺ (SMILES BB[OH2+]). The Hamiltonian is the nonrelativistic Coulomb one, with fixed point nuclei, and each energy includes their repulsion. The Lean file below gives their positions in bohr. Each energy is the infimum over states of every spin.

## Result

The exact value is between -43.497 and 48.495.

## The claim in Lean 4

```lean
import Mathlib

open MeasureTheory

abbrev Space := EuclideanSpace ℝ (Fin 3)

/-- `N` quantum particles: their masses, their potential energy, and a condition on their wave function. -/
structure Particles (N : ℕ) where
  mass : Fin N → ℝ
  potential : (Fin N → Space) → ℝ
  Allowed : ((Fin N → Space) → ℝ) → Prop

def Particles.IsState {N : ℕ} (S : Particles N) (ψ : (Fin N → Space) → ℝ) : Prop :=
  ContDiff ℝ (⊤ : ℕ∞) ψ ∧ HasCompactSupport ψ ∧ S.Allowed ψ ∧ ∫ x, ψ x ^ 2 = 1

noncomputable def kinetic {N : ℕ} (mass : Fin N → ℝ) (ψ : (Fin N → Space) → ℝ)
    (x : Fin N → Space) : ℝ :=
  ∑ i, ∑ k, fderiv ℝ ψ x (Pi.single i (EuclideanSpace.single k 1)) ^ 2 / (2 * mass i)

noncomputable def Particles.energy {N : ℕ} (S : Particles N) (ψ : (Fin N → Space) → ℝ) : ℝ :=
  ∫ x, (kinetic S.mass ψ x + S.potential x * ψ x ^ 2)

noncomputable def Particles.groundEnergy {N : ℕ} (S : Particles N) : ℝ :=
  sInf (S.energy '' {ψ | S.IsState ψ})

/-- The Pauli principle for electrons, of which the first `up` have spin up and the rest spin down. -/
def Pauli {N : ℕ} (up : ℕ) (ψ : (Fin N → Space) → ℝ) : Prop :=
  ∀ i j : Fin N, i ≠ j → (i.val < up ↔ j.val < up) → ∀ x, ψ (x ∘ Equiv.swap i j) = -ψ x

/-- The Coulomb energy of electrons at `x`, among nuclei given as (charge, position). -/
noncomputable def coulomb {N : ℕ} (nuclei : List (ℝ × Space)) (x : Fin N → Space) : ℝ :=
  ∑ i, ((∑ j ∈ Finset.Iio i, 1 / ‖x i - x j‖) - (nuclei.map fun n => n.1 / ‖x i - n.2‖).sum)

/-- The Coulomb repulsion of the nuclei, with each pair counted once. -/
noncomputable def nuclearRepulsion : List (ℝ × Space) → ℝ
  | [] => 0
  | n :: rest => (rest.map fun m => n.1 * m.1 / ‖n.2 - m.2‖).sum + nuclearRepulsion rest

/-- `N` electrons, `up` of them with spin up, among fixed nuclei. -/
noncomputable def molecule (N up : ℕ) (nuclei : List (ℝ × Space)) : Particles N where
  mass _ := 1
  potential x := coulomb nuclei x + nuclearRepulsion nuclei
  Allowed := Pauli up

/-- The same particles, with a further condition on their wave function. -/
def Particles.restrict {N : ℕ} (S : Particles N) (P : ((Fin N → Space) → ℝ) → Prop) : Particles N :=
  { S with Allowed := fun ψ => S.Allowed ψ ∧ P ψ }

/-- The same particles, with `V` added to their potential energy. -/
def Particles.perturb {N : ℕ} (S : Particles N) (V : (Fin N → Space) → ℝ) : Particles N :=
  { S with potential := fun x => S.potential x + V x }

/-- The energy levels, by the min-max principle. They are counted from 0, with multiplicity. -/
noncomputable def Particles.level {N : ℕ} (S : Particles N) (k : ℕ) : ℝ :=
  sInf {E | ∃ ψ : Fin (k + 1) → (Fin N → Space) → ℝ, ∀ c : Fin (k + 1) → ℝ, ∑ a, c a ^ 2 = 1 →
    S.IsState (∑ a, c a • ψ a) ∧ S.energy (∑ a, c a • ψ a) ≤ E}

noncomputable def mean {N : ℕ} (f ψ : (Fin N → Space) → ℝ) : ℝ :=
  ∫ x, f x * ψ x ^ 2

/-- The value of `A` in the ground state, or its least value if there are several: the lower limit of
`A ψ` as the energy of `ψ` tends to the lowest. -/
noncomputable def Particles.groundValue {N : ℕ} (S : Particles N) (A : ((Fin N → Space) → ℝ) → ℝ) : ℝ :=
  sSup {a | ∃ ε > 0, ∀ ψ, S.IsState ψ → S.energy ψ ≤ S.groundEnergy + ε → a ≤ A ψ}

noncomputable def geometryA : List (ℝ × Space) :=
  [(5, !₂[4.733, -0.493, 0]), (5, !₂[0.218, 1.437, 0]), (8, !₂[-3.496, -0.601, 0]),
   (1, !₂[6.561, -1.077, -2.963]), (1, !₂[6.561, -1.077, 2.963]), (1, !₂[-0.14, 4.973, 0]),
   (1, !₂[-3.688, -3.529, 0]), (1, !₂[-6.078, 0.804, 0])]

noncomputable def geometryB : List (ℝ × Space) :=
  [(5, !₂[-2.958, 0.308, 0]), (5, !₂[-0.136, -0.898, 0]), (8, !₂[2.185, 0.376, 0]),
   (1, !₂[-4.101, 0.673, -1.852]), (1, !₂[-4.101, 0.673, 1.852]), (1, !₂[0.088, -3.108, 0]),
   (1, !₂[2.305, 2.206, 0]), (1, !₂[3.799, -0.502, 0])]

noncomputable def quantity : ℝ :=
  (molecule 22 11 geometryA).groundEnergy
    - (molecule 22 11 geometryB).groundEnergy

def Claim (bound : ℝ) : Prop :=
  bound ≤ quantity
```

## Numerical facts

These assertions were checked in ball arithmetic. The proof assumes them, as the proposition `Facts` about exact real numbers, with their definitions in the namespace `Numerics`. A body of `...` stands for an array in the certificate.

```python
# Left out here: 94 repetitive lines, which define qm_cell, qm_below_gaussian, qm_below_shell, qm_below_soft, qm_below_power, qm_below_poles, qm_gauss_derivative, qm_gauss_coefficient, qm_boys_down, qm_hermite_coulomb, qm_expansion, qm_product and more.

def dom(i0: Nat, i1: Nat, i2: Nat) -> Real: ...
def de(i0: Nat, i1: Nat) -> Real: ...
def dB(i0: Nat, i1: Nat, i2: Nat) -> Real: ...
def dC(i0: Nat, i1: Nat, i2: Nat, i3: Nat) -> Real: ...
def dlo(i0: Nat) -> Real: ...
def dhi(i0: Nat) -> Real: ...
def dt(i0: Nat, i1: Nat, i2: Nat, i3: Nat) -> Real: ...
def dj(i0: Nat, i1: Nat) -> Nat: ...
def nZ(a: Nat) -> Real:
    return (real(5) if a == 0 else real(5) if a == 1 else real(8) if a == 2 else real(1))
def nX(g: Nat, a: Nat, k: Nat) -> Real:
    return (((real(4.733) if k == 0 else real(-0.493) if k == 1 else real(0)) if a == 0 else (real(0.218) if k == 0 else real(1.437) if k == 1 else real(0)) if a == 1 else (real(-3.496) if k == 0 else real(-0.601) if k == 1 else real(0)) if a == 2 else (real(6.561) if k == 0 else real(-1.077) if k == 1 else real(-2.963)) if a == 3 else (real(6.561) if k == 0 else real(-1.077) if k == 1 else real(2.963)) if a == 4 else (real(-0.14) if k == 0 else real(4.973) if k == 1 else real(0)) if a == 5 else (real(-3.688) if k == 0 else real(-3.529) if k == 1 else real(0)) if a == 6 else (real(-6.078) if k == 0 else real(0.804) if k == 1 else real(0))) if g == 0 else ((real(-2.958) if k == 0 else real(0.308) if k == 1 else real(0)) if a == 0 else (real(-0.136) if k == 0 else real(-0.898) if k == 1 else real(0)) if a == 1 else (real(2.185) if k == 0 else real(0.376) if k == 1 else real(0)) if a == 2 else (real(-4.101) if k == 0 else real(0.673) if k == 1 else real(-1.852)) if a == 3 else (real(-4.101) if k == 0 else real(0.673) if k == 1 else real(1.852)) if a == 4 else (real(0.088) if k == 0 else real(-3.108) if k == 1 else real(0)) if a == 5 else (real(2.305) if k == 0 else real(2.206) if k == 1 else real(0)) if a == 6 else (real(3.799) if k == 0 else real(-0.502) if k == 1 else real(0))))
@table(2,8,8)
def nD(g: Nat, a: Nat, b: Nat) -> Real:
    return sqrt(sum((nX(g,a,k)-nX(g,b,k))**2 for k in range(3)))
def nR(g: Nat) -> Real:
    return sum(nZ(a)*nZ(b)/nD(g,a,b) for a in range(8) for b in range(a))
def sof(m: Real, r: Real) -> Real:
    return 2*m/sqrt(pi)*boys(0,m**2*r**2)
def qq(g: Nat, b: Nat) -> Real:
    return max(0,dq(g,b)-0.00000001)
def ee(g: Nat, a: Nat, r: Real) -> Real:
    return nZ(a)-sum(qq(g,3*a+k)*erf(1/sqrt(dw(g)+dv(g,3*a+k))*r) for k in range(3))
def ww(g: Nat, a: Nat, r: Real) -> Real:
    return sum(0 if b==a else ee(g,b,nD(g,a,b)-r)/(nD(g,a,b)-r) for b in range(8))
def sp(g: Nat, a: Nat, r: Real) -> Real:
    return sum(dc(g,a,k)*sin(dom(g,a,k)*(dR(g,a)-r)) for k in range(24))
def sd(g: Nat, a: Nat, r: Real) -> Real:
    return sum(-(dc(g,a,k)*dom(g,a,k))*cos(dom(g,a,k)*(dR(g,a)-r)) for k in range(24))
def sb(g: Nat, a: Nat, m: Nat) -> Real:
    return sum(abs(dc(g,a,k)*dom(g,a,k)**m) for k in range(24))
@table(2,8)
def sK(g: Nat, a: Nat) -> Real:
    return sb(g,a,0)**2+3*sb(g,a,1)+dR(g,a)*(2*sb(g,a,0)*sb(g,a,1)+sb(g,a,2))
def sF(g: Nat, a: Nat, r: Real) -> Real:
    return r*(sp(g,a,r)**2-sd(g,a,r))-2*sp(g,a,r)
def gr(g: Nat, a: Nat, i: Nat) -> Real:
    return real(i)*dR(g,a)/100000
@table(2,8,100000)
def tF(g: Nat, a: Nat, i: Nat) -> Real:
    return sF(g,a,gr(g,a,i))
def cel(r: Real, s: Real, a: Real, b: Real) -> Real:
    return max(r*(max(a**2,b**2)-(b-a)/(s-r)),s*(max(a**2,b**2)-(b-a)/(s-r)))-2*min(a,b)
def far(g: Nat, a: Nat, b: Nat, i: Nat) -> Real:
    return max(dR(g,b)+real(i)/1000,0 if i==2000 else nD(g,a,b)-dR(g,a)-(real(i)+1)/1000)
def slf(g: Nat) -> Real:
    return sum(qq(g,a)*sof(1/sqrt(dv(g,a)+dv(g,b)),nD(g,a//3,b//3))*qq(g,b) for a in range(24) for b in range(24))
assert all(0<dw(g) and dm(g)<0 and all(0<dv(g,b) for b in range(24)) for g in range(2))
assert all(0<dR(g,a) and 0<=dg(g,a) and sum(qq(g,3*a+k) for k in range(3))<=nZ(a) and all(dm(g)+sum(ee(g,b,far(g,a,b,i))/far(g,a,b,i) for b in range(8))<=0 for i in range(2001)) and all(b==a or dR(g,a)+dR(g,b)<nD(g,a,b) for b in range(8)) for g in range(2) for a in range(8))
assert all(tF(g,a,i)+sK(g,a)*(dR(g,a)/100000)+2*ee(g,a,gr(g,a,i))+2*gr(g,a,i+1)*ww(g,a,gr(g,a,i+1))+2*gr(g,a,i)*(dm(g)-dg(g,a))<=0 for g in range(2) for a in range(8) for i in range(100000))
assert all(dt(g,a,l,100000)<=0 and all(cel(gr(g,a,i),gr(g,a,i+1),-3000 if l==0 and i==dj(g,a) else dt(g,a,l,i),dt(g,a,l,i+1))<=tF(g,a,i)-sK(g,a)*(dR(g,a)/100000)-2*dg(g,a)*gr(g,a,i+1)+2*real(l)/gr(g,a,i+1) for i in range(100000)) for g in range(2) for a in range(8) for l in range(2))
assert all(dlo(g)<=nR(g)+22*(dm(g)-1/sqrt(2*pi*dw(g)))-slf(g)/2-2*sum(dg(g,a) for a in range(8)) for g in range(2))
@table(2,64,64)
def oS(g: Nat, p: Nat, q: Nat) -> Real:
    return prod(qm_overlap(de(g,p),dB(g,p,k),0,de(g,q),dB(g,q,k),0) for k in range(3))
@table(2,64,64,3)
def oP(g: Nat, p: Nat, q: Nat, k: Nat) -> Real:
    return (de(g,p)*dB(g,p,k)+de(g,q)*dB(g,q,k))/(de(g,p)+de(g,q))
@table(2,64,64)
def oE(g: Nat, p: Nat, q: Nat) -> Real:
    return prod(qm_product(de(g,p),dB(g,p,k),0,de(g,q),dB(g,q,k),0,0) for k in range(3))
def oT(g: Nat, p: Nat, q: Nat, k: Nat) -> Real:
    return prod(qm_slopes(de(g,p),dB(g,p,j),0,de(g,q),dB(g,q,j),0) if j==k else qm_overlap(de(g,p),dB(g,p,j),0,de(g,q),dB(g,q,j),0) for j in range(3))
def oV(g: Nat, p: Nat, q: Nat, a: Nat) -> Real:
    return 2*pi/(de(g,p)+de(g,q))*oE(g,p,q)*boys(0,(de(g,p)+de(g,q))*sum((oP(g,p,q,k)-nX(g,a,k))**2 for k in range(3)))
def oH(g: Nat, p: Nat, q: Nat) -> Real:
    return sum(oT(g,p,q,k)/2 for k in range(3))-sum(nZ(a)*oV(g,p,q,a) for a in range(8))
def oB(p: Real, q: Real, e: Real, d: Real) -> Real:
    return 2*pi**2*sqrt(pi/(p+q))/(p*q)*e*boys(0,p*q/(p+q)*d)
def oG(g: Nat, p: Nat, q: Nat, r: Nat, s: Nat) -> Real:
    return oB(de(g,p)+de(g,q),de(g,r)+de(g,s),oE(g,p,q)*oE(g,r,s),sum((oP(g,p,q,k)-oP(g,r,s,k))**2 for k in range(3)))
@table(4,11,11)
def oW(g: Nat, i: Nat, j: Nat) -> Real:
    return sum(dC(g//2,g%2,j,p)*sum(oS(g//2,p,q)*dC(g//2,g%2,i,q) for q in range(64)) for p in range(64))-sum(oW(g,k,j)*oW(g,k,i)/oW(g,k,k) for k in range(i))
@table(4,11,64)
def oU(g: Nat, i: Nat, p: Nat) -> Real:
    return (dC(g//2,g%2,i,p)-sum(oW(g,k,i)/sqrt(oW(g,k,k))*oU(g,k,p) for k in range(i)))/sqrt(oW(g,i,i))
@table(4,64,64)
def oD(g: Nat, p: Nat, q: Nat) -> Real:
    return sum(oU(g,i,p)*oU(g,i,q) for i in range(11))
assert all(0<de(g,p) for g in range(2) for p in range(64))
assert all(0<oW(g,i,i) for g in range(4) for i in range(11))
assert all(nR(g)+sum((oD(2*g,p,q)+oD(2*g+1,p,q))*oH(g,p,q) for p in range(64) for q in range(64))+sum(((oD(2*g,p,q)+oD(2*g+1,p,q))*(oD(2*g,r,s)+oD(2*g+1,r,s))-oD(2*g,p,s)*oD(2*g,q,r)-oD(2*g+1,p,s)*oD(2*g+1,q,r))*oG(g,p,q,r,s) for p in range(64) for q in range(64) for r in range(64) for s in range(64))/2<=dhi(g) for g in range(2))
assert (-43.497)<dlo(0)-dhi(1) and dhi(0)-dlo(1)<(48.495)
```

The certificate's arrays, by value or by size: dw = [0.12851452827453613, 0.12593293190002441]; dm = [-0.8673981971740723, -0.9410929031372071]; dR: 2 × 8; dq: 2 × 24; dv: 2 × 24; dg: 2 × 8; dc: 2 × 8 × 24; dom: 2 × 8 × 24; de: 2 × 64; dB: 2 × 64 × 3; dC: 2 × 2 × 11 × 64; dlo = [-169.91253061466043, -174.44528101321865]; dhi = [-125.95145475217939, -126.41624367646014]; dt: 2 × 8 × 2 × 100001; dj = [[34469, 35054, 24604, 50000, 50000, 50000, 50000, 50000], [36614, 37058, 24632, 50000, 50000, 50000, 50000, 50000]].

## Proof

Comments that start with `-->` or `/->` are Lean's own output: what is new in the first goal and its hypotheses before the next tactic, apart from very long entries. In them, … is a subterm that hasn't changed since that goal or hypothesis was last shown.

```lean
-- Left out here: 1210 repetitive declarations (Config, unit, unitOf, …, Facts).
section
noncomputable section
open QM Numerics Finset MeasureTheory
def pos3 (f : ℕ → ℝ) : Space := !₂[f 0,f 1,f 2]
def nuc (g : ℕ) := nucleiOf 8 nZ (nX g)
def cen (g a : ℕ) := pos3 (nX g a)
def bas (g p : ℕ) := gto (de g p) (pos3 (dB g p)) (fun _ => 0)
lemma nucR (g) : nuclearRepulsion (nuc g) = nR g := nuclearRepulsion_nucleiOf
lemma nucV (g) (y : Space) : ((nuc g).map fun n => n.1/‖y-n.2‖).sum = ∑ a ∈ range 8, nZ a/‖y-cen g a‖ := sum_nucleiOf _
lemma upper (H : Lib.Facts) {g} (hg : g<2) : (molecule 22 11 (nuc g)).groundEnergy ≤ dhi g := by
  obtain ⟨-,-,-,-,-,he,hw,hE,-⟩ := H
  --> he : ∀ g < 2, ∀ p < 64, 0 < de g p;  hw : ∀ g < 4, ∀ i < 11, 0 < oW g i i
  --> hE : ∀ g < 2, nR g + ∑ p ∈ range 64, ∑ q ∈ range 64, (oD (2 * g) p q + oD (2 * g + 1) p q) * oH g p q + (∑ p ∈ range 64, ∑ q ∈ range 64, ∑ r ∈ range 64, ∑ s ∈ range 64, ((oD (2 * g) p q + oD (2 * g + 1) p q) * (oD (2 * g) r s + oD (2 * g + 1) r s) - oD (2 * g) p s * oD (2 * g) q r - oD (2 * g + 1) p s * oD (2 * g + 1) q r) * oG g p q r s) / 2 ≤ dhi g
  have T : ∀ p<64, Trial (bas g p) := fun p hp => by
    --> p : ℕ;  hp : p < 64  ⊢ Trial (bas g p)
    have := he g hg p hp
    --> this : 0 < de g p
    unfold bas; /-> ⊢ Trial (gto (de g p) (pos3 (dB g p)) fun x => 0) -/ fun_prop (disch := assumption)
  have P {p q} (hp : p<64) (hq : q<64) := add_pos (he g hg p hp) (he g hg q hq)
  --> P : ∀ {p q : ℕ}, p < 64 → q < 64 → 0 < de g p + de g q
  have O (s) (hs : s/2=g) : Orbitals 11 (combine 64 (bas g) (oU s)) := by
    refine orbitals_of_gramSchmidt T (oS (s/2)) (dC (s/2) (s%2)) (oW s) ?_ ?_ ?_ (hw s (by omega))
    --> ⊢ ∀ p < 64, ∀ q < 64, ∫ (y : Space), bas g p y * bas g q y = oS (s / 2) p q
    · intro p hp q hq
      --> p : ℕ;  hp : p < 64;  q : ℕ;  hq : q < 64
      rw [hs,bas,bas,gto_overlap (P hp hq)]
      --> ⊢ ∏ k, qm_overlap (de g p) ((pos3 (dB g p)).ofLp k) 0 (de g q) ((pos3 (dB g q)).ofLp k) 0 = oS g p q
      simp [oS,Finset.prod_range,Fin.prod_univ_three,pos3]
    --> ⊢ ∀ j < 11, ∀ i ≤ j, oW s i j = ∑ p ∈ range 64, dC (s / 2) (s % 2) j p * ∑ q ∈ range 64, oS (s / 2) p q * dC (s / 2) (s % 2) i q - ∑ k ∈ range i, oW s k j * oW s k i / oW s k k
    · intro j _ i _; /-> j : ℕ;  a✝¹ : j < 11;  i : ℕ;  a✝ : i ≤ j -/ rw [oW]
    --> ⊢ ∀ (i p : ℕ), oU s i p = (dC (s / 2) (s % 2) i p - ∑ k ∈ range i, oW s k i / √(oW s k k) * oU s k p) / √(oW s i i)
    · intro i p; /-> i p : ℕ -/ rw [oU]
  have a := O (2*g) (by omega)
  --> a : Orbitals 11 (combine 64 (bas g) (oU (2 * g)))
  have b := O (2*g+1) (by omega)
  --> b : Orbitals 11 (combine 64 (bas g) (oU (2 * g + 1)))
  obtain ⟨t,pa,n⟩ := occupy_spec (N:=22) a b rfl
  --> t : Trial (occupy 22 11 (combine 64 (bas g) (oU (2 * g))) (combine 64 (bas g) (oU (2 * g + 1))))
  --> pa : Pauli 11 (occupy 22 11 (combine 64 (bas g) (oU (2 * g))) (combine 64 (bas g) (oU (2 * g + 1))))
  --> n : ∫ (x : Config 22), occupy 22 11 (combine 64 (bas g) (oU (2 * g))) (combine 64 (bas g) (oU (2 * g + 1))) x ^ 2 = 1
  refine (regular_molecule _ _ _).groundEnergy_le ((smoothable_pauli 11).admits t pa) (by rw [n]; norm_num) ?_
  --> ⊢ (molecule 22 11 (nuc g)).energy (occupy 22 11 (combine 64 (bas g) (oU (2 * g))) (combine 64 (bas g) (oU (2 * g + 1)))) ≤ dhi g * ∫ (x : Config 22), occupy 22 11 (combine 64 (bas g) (oU (2 * g))) (combine 64 (bas g) (oU (2 * g + 1))) x ^ 2
  rw [n,mul_one,← form_self,(elements_molecule 22 11 (nuc g)).density T (P:=oD (2*g)) (Q:=oD (2*g+1)) a b rfl (fun _ _ => rfl) (fun _ _ => rfl),nucR]
  refine le_trans (le_of_eq ?_) (hE g hg)
  refine congrArg₂ (·+·) (congrArg _ ?_) (congrArg (·/(2:ℝ)) ?_)
  --> ⊢ ∑ p ∈ range 64, ∑ q ∈ range 64, (oD (2 * g) p q + oD (2 * g + 1) p q) * form₁ (fun y => -(List.map (fun n => n.1 / ‖y - n.2‖) (nuc g)).sum) (bas g p) (bas g q) = ∑ p ∈ range 64, ∑ q ∈ range 64, (oD (2 * g) p q + oD (2 * g + 1) p q) * oH g p q
  · refine sum_congr rfl fun p hp => sum_congr rfl fun q hq => congrArg _ ?_
    --> p : ℕ;  hp : p ∈ range 64;  q : ℕ;  hq : q ∈ range 64
    --> ⊢ form₁ (fun y => -(List.map (fun n => n.1 / ‖y - n.2‖) (nuc g)).sum) (bas g p) (bas g q) = oH g p q
    rw [mem_range] at hp hq
    --> hp : p < 64;  hq : q < 64
    have t1 := T p hp
    --> t1 : Trial (bas g p)
    have t2 := T q hq
    --> t2 : Trial (bas g q)
    have v (a) : ∫ y, nZ a/‖y-cen g a‖*(bas g p y*bas g q y) = nZ a*oV g p q a := by
      simp only [div_eq_mul_one_div (nZ a),mul_assoc,integral_const_mul,bas]
      --> ⊢ nZ a * ∫ (a_1 : Space), 1 / ‖a_1 - cen g a‖ * (gto (de g p) (pos3 (dB g p)) (fun x => 0) a_1 * gto (de g q) (pos3 (dB g q)) (fun x => 0) a_1) = nZ a * oV g p q a
      rw [gto_coulomb (P hp hq)]
      --> ⊢ nZ a * (2 * Real.pi / (de g p + de g q) * hermiteSum (de g p) (pos3 (dB g p)) (fun x => 0) (de g q) (pos3 (dB g q)) (fun x => 0) fun t => hermiteCoulomb 0 (de g p + de g q) t (productCentre (de g p) (pos3 (dB g p)) (de g q) (pos3 (dB g q)) - cen g a)) = nZ a * oV g p q a
      simp [hermiteSum,hermiteCoulomb_zero,oV,oE,oP,sum_range_succ,prod_range_succ,productCentre,cen,pos3,mul_assoc]
    simp only [form₁,nucV,neg_mul,← sub_eq_add_neg,sum_mul]
    --> ⊢ ∫ (x : Space), ∑ k, pd (unit k) (bas g p) x * pd (unit k) (bas g q) x / 2 - ∑ i ∈ range 8, nZ i / ‖x - cen g i‖ * (bas g p x * bas g q x) = oH g p q
    simp (disch := fun_prop) only [integral_sub,integral_finsetSum,v,integral_div]
    --> ⊢ ∑ x, (∫ (a : Space), pd (unit x) (bas g p) a * pd (unit x) (bas g q) a) / 2 - ∑ x ∈ range 8, nZ x * oV g p q x = oH g p q
    refine congrArg₂ (·-·) ?_ rfl
    --> ⊢ ∑ x, (∫ (a : Space), pd (unit x) (bas g p) a * pd (unit x) (bas g q) a) / 2 = ∑ k ∈ range 3, oT g p q k / 2
    simp only [bas,gto_slopes (P hp hq)]
    --> ⊢ ∑ x, (∏ x_1, if x_1 = x then qm_slopes (de g p) ((pos3 (dB g p)).ofLp x_1) 0 (de g q) ((pos3 (dB g q)).ofLp x_1) 0 else qm_overlap (de g p) ((pos3 (dB g p)).ofLp x_1) 0 (de g q) ((pos3 (dB g q)).ofLp x_1) 0) / 2 = ∑ k ∈ range 3, oT g p q k / 2
    simp [oT,Finset.sum_range,Finset.prod_range,Fin.prod_univ_three,Fin.sum_univ_three,pos3]
  · refine sum_congr rfl fun p hp => sum_congr rfl fun q hq => sum_congr rfl fun r hr => sum_congr rfl fun s hs => congrArg _ ?_
    --> p : ℕ;  hp : p ∈ range 64;  q : ℕ;  hq : q ∈ range 64;  r : ℕ;  hr : r ∈ range 64;  s : ℕ
    --> hs : s ∈ range 64
    --> ⊢ ∫ (y : Space) (z : Space), (bas g p * bas g q) y * (bas g r * bas g s) z / ‖y - z‖ = oG g p q r s
    rw [mem_range] at hp hq hr hs
    --> hp : p < 64;  hq : q < 64;  hr : r < 64;  hs : s < 64
    simp only [Pi.mul_apply,bas]
    --> ⊢ ∫ (y : Space) (z : Space), gto (de g p) (pos3 (dB g p)) (fun x => 0) y * gto (de g q) (pos3 (dB g q)) (fun x => 0) y * (gto (de g r) (pos3 (dB g r)) (fun x => 0) z * gto (de g s) (pos3 (dB g s)) (fun x => 0) z) / ‖y - z‖ = oG g p q r s
    rw [gto_repulsion (P hp hq) (P hr hs)]
    simp [hermiteSum,hermiteCoulomb_zero,oG,oB,oE,oP,sum_range_succ,prod_range_succ,productCentre,pos3,mul_assoc]
end
end

-- Module Ra
section
noncomputable section
open QM Numerics Finset MeasureTheory
macro "cint" : tactic => `(tactic| exact Continuous.intervalIntegrable (by fun_prop) _ _)
lemma dcont {z d : ℝ → ℝ} (h : ∀ r, HasDerivAt z (d r) r) : Continuous z := continuous_iff_continuousAt.2 fun r => (h r).continuousAt
lemma ric {z d t e : ℝ → ℝ} (hz : ∀ r, HasDerivAt z (d r) r) (ht : ∀ r, HasDerivAt t (e r) r) (hd : Continuous d) (he : Continuous e) (a b : ℝ) :
    (∫ r in a..b, r^2*d r^2+r*(r*(t r^2-e r)-2*t r)*z r^2) = (∫ r in a..b, r^2*(d r+t r*z r)^2)-(b^2*t b*z b^2-a^2*t a*z a^2) := by
  have := dcont hz
  --> this : Continuous z
  have := dcont ht
  --> this : Continuous t
  rw [eq_sub_iff_add_eq,← eq_sub_iff_add_eq',← intervalIntegral.integral_sub (by cint) (by cint)]
  --> ⊢ b ^ 2 * t b * z b ^ 2 - a ^ 2 * t a * z a ^ 2 = ∫ (x : ℝ) in a..b, x ^ 2 * (d x + t x * z x) ^ 2 - (x ^ 2 * d x ^ 2 + x * (x * (t x ^ 2 - e x) - 2 * t x) * z x ^ 2)
  refine (intervalIntegral.integral_eq_sub_of_hasDerivAt (f:=fun r => r^2*t r*z r^2) (fun r _ => ?_) (by cint)).symm
  --> r : ℝ;  x✝ : r ∈ Set.uIcc a b
  --> ⊢ HasDerivAt (fun r => r ^ 2 * t r * z r ^ 2) (r ^ 2 * (d r + t r * z r) ^ 2 - (r ^ 2 * d r ^ 2 + r * (r * (t r ^ 2 - e r) - 2 * t r) * z r ^ 2)) r
  exact (((hasDerivAt_pow 2 r).fun_mul (ht r)).fun_mul ((hz r).fun_pow 2)).congr_deriv (by norm_num; /-> ⊢ (2 * r * t r + r ^ 2 * e r) * z r ^ 2 + r ^ 2 * t r * (2 * z r * d r) = r ^ 2 * (d r + t r * z r) ^ 2 - … -/ ring)
lemma cell1 {z d V : ℝ → ℝ} (hz : ∀ r, HasDerivAt z (d r) r) (hd : Continuous d) (hV : Continuous V) {a b : ℝ} (u v : ℝ) (ha : 0 ≤ a) (hb : a<b) (h : ∀ r ∈ Set.Icc a b, r*cel a b u v  ≤  V r) :
    a^2*u*z a^2-b^2*v*z b^2  ≤  ∫ r in a..b, r^2*d r^2+V r*z r^2 := by
  have := dcont hz
  --> this : Continuous z
  unfold cel at h
  --> h : ∀ r ∈ Set.Icc a b, r * (max (a * (max (u ^ 2) (v ^ 2) - (v - u) / (b - a))) (b * (max (u ^ 2) (v ^ 2) - (v - u) / (b - a))) - 2 * min u v) ≤ V r
  have e : u+(b-a)*((v-u)/(b-a))=v := by have := (sub_pos.2 hb).ne'; field_simp; /-> this : b - a ≠ 0  ⊢ u + (v - u) = v -/ ring
  generalize (v-u)/(b-a)=s at *
  --> s : ℝ
  --> h : ∀ r ∈ Set.Icc a b, r * (max (a * (max (u ^ 2) (v ^ 2) - s)) (b * (max (u ^ 2) (v ^ 2) - s)) - 2 * min u v) ≤ V r
  --> e : u + (b - a) * s = v
  have k := ric (t:=fun r => u+(r-a)*s) (e:=fun _ => s) hz (fun r => ((((hasDerivAt_id' r).sub_const a).mul_const s).const_add u).congr_deriv (one_mul _)) hd continuous_const a b
  --> k : ∫ (r : ℝ) in a..b, r ^ 2 * d r ^ 2 + r * (r * ((u + (r - a) * s) ^ 2 - s) - 2 * (u + (r - a) * s)) * z r ^ 2 = (∫ (r : ℝ) in a..b, r ^ 2 * (d r + (u + (r - a) * s) * z r) ^ 2) - (b ^ 2 * (u + (b - a) * s) * z b ^ 2 - a ^ 2 * (u + (a - a) * s) * z a ^ 2)
  simp only [e,sub_self,zero_mul,add_zero] at k
  --> k : … = … - (b ^ 2 * v * z b ^ 2 - a ^ 2 * u * z a ^ 2)
  have p : 0  ≤  ∫ r in a..b, r^2*(d r+(u+(r-a)*s)*z r)^2 := intervalIntegral.integral_nonneg hb.le fun _ _ => by positivity
  refine le_trans (by linarith) (k.ge.trans (intervalIntegral.integral_mono_on hb.le (by cint) (by cint) fun r hr => ?_))
  --> r : ℝ;  hr : r ∈ Set.Icc a b
  --> ⊢ r ^ 2 * d r ^ 2 + r * (r * ((u + (r - a) * s) ^ 2 - s) - 2 * (u + (r - a) * s)) * z r ^ 2 ≤ r ^ 2 * d r ^ 2 + V r * z r ^ 2
  have r0 := ha.trans hr.1
  --> r0 : 0 ≤ r
  have B : (u ≤ u+(r-a)*s ∧ u+(r-a)*s ≤ v) ∨ (v ≤ u+(r-a)*s ∧ u+(r-a)*s ≤ u) := by
    rcases le_total 0 s with q|q
    --> q : 0 ≤ s
    · left; /-> ⊢ u ≤ u + (r - a) * s ∧ u + (r - a) * s ≤ v -/ constructor <;> nlinarith only [hr.1,hr.2,q,e]
    --> q : s ≤ 0
    · right; /-> ⊢ v ≤ u + (r - a) * s ∧ u + (r - a) * s ≤ u -/ constructor <;> nlinarith only [hr.1,hr.2,q,e]
  generalize u+(r-a)*s=t at B ⊢
  --> t : ℝ;  B : u ≤ t ∧ t ≤ v ∨ v ≤ t ∧ t ≤ u
  --> ⊢ r ^ 2 * d r ^ 2 + r * (r * (t ^ 2 - s) - 2 * t) * z r ^ 2 ≤ r ^ 2 * d r ^ 2 + V r * z r ^ 2
  have m : min u v ≤ t := by grind
  have M : t^2 ≤ max (u^2) (v^2) := by
    rw [le_max_iff]
    --> ⊢ t ^ 2 ≤ u ^ 2 ∨ t ^ 2 ≤ v ^ 2
    rcases B with ⟨x,y⟩|⟨x,y⟩ <;> rcases le_total 0 t with q|q <;> first | (left; nlinarith only [x,y,q]) | (right; nlinarith only [x,y,q])
  have L (c : ℝ) : r*c ≤ max (a*c) (b*c) := by
    rcases le_total 0 c with q|q
    --> q : 0 ≤ c
    · exact le_max_of_le_right (by nlinarith only [q,hr.2])
    --> q : c ≤ 0
    · exact le_max_of_le_left (by nlinarith only [q,hr.1])
  refine add_le_add le_rfl (mul_le_mul_of_nonneg_right (le_trans (mul_le_mul_of_nonneg_left ?_ r0) (h r hr)) (sq_nonneg _))
  --> ⊢ r * (t ^ 2 - s) - 2 * t ≤ max (a * (max (u ^ 2) (v ^ 2) - s)) (b * (max (u ^ 2) (v ^ 2) - s)) - 2 * min u v
  nlinarith only [L (max (u^2) (v^2)-s),m,M,r0]
@[fun_prop] lemma csp (g a) : Continuous (sp g a) := by unfold sp; /-> ⊢ Continuous fun r => ∑ k ∈ range 24, dc g a k * Real.sin (dom g a k * (dR g a - r)) -/ fun_prop
@[fun_prop] lemma csd (g a) : Continuous (sd g a) := by unfold sd; /-> ⊢ Continuous fun r => ∑ k ∈ range 24, -(dc g a k * dom g a k) * Real.cos (dom g a k * (dR g a - r)) -/ fun_prop
@[fun_prop] lemma csF (g a) : Continuous (sF g a) := by unfold sF; /-> ⊢ Continuous fun r => r * (sp g a r ^ 2 - sd g a r) - 2 * sp g a r -/ fun_prop
lemma dsp (g a r) : HasDerivAt (sp g a) (sd g a r) r :=
  HasDerivAt.fun_sum fun k _ => ((((hasDerivAt_id' r).const_sub (dR g a)).const_mul (dom g a k)).sin.const_mul (dc g a k)).congr_deriv (by ring)
lemma lipF (g a) {r s : ℝ} (h0 : 0 ≤ r) (h1 : r ≤ s) (h2 : s ≤ dR g a) : |sF g a s-sF g a r| ≤ sK g a*(s-r) := by
  let e (r : ℝ) := ∑ k ∈ range 24, -(dc g a k*dom g a k^2)*Real.sin (dom g a k*(dR g a-r))
  have D (r) : HasDerivAt (sd g a) (e r) r := HasDerivAt.fun_sum fun k _ => ((((hasDerivAt_id' r).const_sub (dR g a)).const_mul (dom g a k)).cos.const_mul (-(dc g a k*dom g a k))).congr_deriv (by ring)
  have B (m) (c f : ℕ → ℝ) (h : ∀ k, |f k| ≤ 1) (q : ∀ k, |c k|=|dc g a k*dom g a k^m|) : |∑ k ∈ range 24,c k*f k| ≤ sb g a m :=
    (abs_sum_le_sum_abs _ _).trans (sum_le_sum fun k _ => by rw [← q,abs_mul]; /-> m : ℕ;  c f : ℕ → ℝ;  h : ∀ (k : ℕ), |f k| ≤ 1;  q : ∀ (k : ℕ), |c k| = |dc g a k * dom g a k ^ m|;  k : ℕ;  x✝ : k ∈ range 24  ⊢ |c k| * |f k| ≤ |c k| -/ exact mul_le_of_le_one_right (abs_nonneg _) (h k))
  refine norm_image_sub_le_of_norm_deriv_le_segment' (f:=sF g a) (f':=fun x => sp g a x^2-3*sd g a x+x*(2*sp g a x*sd g a x-e x)) (fun x _ => HasDerivAt.hasDerivWithinAt ?_) (fun x hx => ?_) s ⟨h1,h2⟩
  --> x : ℝ;  x✝ : x ∈ Set.Icc r (dR g a)
  --> ⊢ HasDerivAt (sF g a) (sp g a x ^ 2 - 3 * sd g a x + x * (2 * sp g a x * sd g a x - e x)) x
  · exact (((hasDerivAt_id' x).fun_mul (((dsp g a x).fun_pow 2).fun_sub (D x))).fun_sub ((dsp g a x).const_mul 2)).congr_deriv (by norm_num; /-> ⊢ sp g a x ^ 2 - sd g a x + x * (2 * sp g a x * sd g a x - e x) - 2 * sd g a x = sp g a x ^ 2 - 3 * sd g a x + x * (2 * sp g a x * sd g a x - e x) -/ ring)
  --> x : ℝ;  hx : x ∈ Set.Ico r (dR g a)
  --> ⊢ ‖sp g a x ^ 2 - 3 * sd g a x + x * (2 * sp g a x * sd g a x - e x)‖ ≤ sK g a
  have a0 : |sp g a x| ≤ sb g a 0 := B _ _ _ (fun _ => Real.abs_sin_le_one _) (by simp)
  have a1 : |sd g a x| ≤ sb g a 1 := B _ _ _ (fun _ => Real.abs_cos_le_one _) (by simp)
  have a2 : |e x| ≤ sb g a 2 := B _ _ _ (fun _ => Real.abs_sin_le_one _) (by simp)
  have a3 : |x| ≤ dR g a := by rw [abs_of_nonneg (h0.trans hx.1)]; /-> ⊢ x ≤ dR g a -/ exact hx.2.le
  unfold sK
  --> ⊢ … ≤ sb g a 0 ^ 2 + 3 * sb g a 1 + dR g a * (2 * sb g a 0 * sb g a 1 + sb g a 2)
  simp only [sq]
  --> ⊢ ‖sp g a x * sp g a x - 3 * sd g a x + x * (2 * sp g a x * sd g a x - e x)‖ ≤ sb g a 0 * sb g a 0 + 3 * sb g a 1 + …
  exact norm_add_le_of_le (norm_sub_le_of_le (norm_mul_le_of_le a0 a0) (norm_mul_le_of_le (by simp) a1)) (norm_mul_le_of_le a3 (norm_sub_le_of_le (norm_mul_le_of_le (norm_mul_le_of_le (by simp) a0) a1) a2))
lemma gr0 (g a) : gr g a 0=0 := by simp [gr]
lemma grN (g a) : gr g a 100000=dR g a := by simp [gr]
def phi (g a : ℕ) (r : ℝ) := Real.exp (-∫ s in (0:ℝ)..r, sp g a s)
lemma dphi (g a r) : HasDerivAt (phi g a) (phi g a r * -sp g a r) r := ((csp g a).integral_hasStrictDerivAt 0 r).hasDerivAt.fun_neg.exp
@[fun_prop] lemma cphi (g a) : Continuous (phi g a) := dcont (dphi g a)
def nor (g a : ℕ) := ∫ r in (0:ℝ)..dR g a, r^2*phi g a r^2
variable (H : Lib.Facts) {g a : ℕ} (hg : g<2) (ha : a<8)
include H hg ha
lemma grid {i} (hi : i<100000) : 0 ≤ gr g a i ∧ gr g a i<gr g a (i+1) ∧ gr g a (i+1) ≤ dR g a ∧ ∀ r ∈ Set.Icc (gr g a i) (gr g a (i+1)), |sF g a r-tF g a i| ≤ sK g a*(dR g a/100000) := by
  have R := (H.2.1 g hg a ha).1
  --> R : 0 < dR g a
  have x : 0 ≤ gr g a i := by unfold gr; /-> ⊢ 0 ≤ ↑i * dR g a / 100000 -/ positivity
  have y : gr g a (i+1)=gr g a i+dR g a/100000 := by unfold gr; push_cast; /-> ⊢ (↑i + 1) * dR g a / 100000 = ↑i * dR g a / 100000 + dR g a / 100000 -/ ring
  have z : gr g a (i+1) ≤ gr g a 100000 := by unfold gr; gcongr; /-> ⊢ i + 1 ≤ 100000 -/ omega
  rw [grN] at z
  --> z : gr g a (i + 1) ≤ dR g a
  exact ⟨x,by linarith,z,fun r hr => (lipF g a x hr.1 (hr.2.trans z)).trans (mul_le_mul_of_nonneg_left (by linarith [hr.2]) (by unfold sK sb; /-> r : ℝ;  hr : r ∈ Set.Icc (gr g a i) (gr g a (i + 1))  ⊢ 0 ≤ (∑ k ∈ range 24, |dc g a k * dom g a k ^ 0|) ^ 2 + 3 * ∑ k ∈ range 24, |dc g a k * dom g a k ^ 1| + dR g a * ((2 * ∑ k ∈ range 24, |dc g a k * dom g a k ^ 0|) * ∑ k ∈ range 24, |dc g a k * dom g a k ^ 1| + ∑ k ∈ range 24, |dc g a k * dom g a k ^ 2|) -/ positivity))⟩
lemma chain1 {l : ℕ} (hl : l<2) {z d : ℝ → ℝ} (hz : ∀ r, HasDerivAt z (d r) r) (hd : Continuous d) (h0 : l=0 → z (gr g a (dj g a))=0) :
    0  ≤  ∫ r in (0:ℝ)..dR g a, r^2*d r^2+(r*(sF g a r-2*dg g a*r)+2*l)*z r^2 := by
  have := dcont hz
  --> this : Continuous z
  obtain ⟨e,c⟩ := H.2.2.2.1 g hg a ha l hl
  --> e : dt g a l 100000 ≤ 0
  --> c : ∀ i < 100000, cel (gr g a i) (gr g a (i + 1)) (if l = 0 ∧ i = dj g a then -3000 else dt g a l i) (dt g a l (i + 1)) ≤ tF g a i - sK g a * (dR g a / 100000) - 2 * dg g a * gr g a (i + 1) + 2 * ↑l / gr g a (i + 1)
  have k (i) (hi : i ≤ 100000) : -(gr g a i^2*dt g a l i*z (gr g a i)^2)  ≤  ∫ r in (0:ℝ)..gr g a i, r^2*d r^2+(r*(sF g a r-2*dg g a*r)+2*l)*z r^2 := by
    induction i with
    --> hi : 0 ≤ 100000  ⊢ -(gr g a 0 ^ 2 * dt g a l 0 * z (gr g a 0) ^ 2) ≤ ∫ (r : ℝ) in 0..gr g a 0, …
    | zero => simp [gr0]
    | succ i ih =>
      --> ih : i ≤ 100000 → -(gr g a i ^ 2 * dt g a l i * z (gr g a i) ^ 2) ≤ ∫ (r : ℝ) in 0..gr g a i, r ^ 2 * d r ^ 2 + (r * (sF g a r - 2 * dg g a * r) + 2 * ↑l) * z r ^ 2
      --> hi : i + 1 ≤ 100000
      --> ⊢ -(gr g a (i + 1) ^ 2 * dt g a l (i + 1) * z (gr g a (i + 1)) ^ 2) ≤ ∫ (r : ℝ) in 0..gr g a (i + 1), …
      have ih := ih (by omega)
      --> ih : -(gr g a i ^ 2 * dt g a l i * z (gr g a i) ^ 2) ≤ ∫ (r : ℝ) in 0..gr g a i, r ^ 2 * d r ^ 2 + (r * (sF g a r - 2 * dg g a * r) + 2 * ↑l) * z r ^ 2
      obtain ⟨x,y,-,w⟩ := grid H hg ha (i:=i) hi
      --> x : 0 ≤ gr g a i;  y : gr g a i < gr g a (i + 1)
      --> w : ∀ r ∈ Set.Icc (gr g a i) (gr g a (i + 1)), |sF g a r - tF g a i| ≤ sK g a * (dR g a / 100000)
      have q := cell1 (V:=fun r => r*(sF g a r-2*dg g a*r)+2*l) hz hd (by fun_prop) (if l=0 ∧ i=dj g a then -3000 else dt g a l i) (dt g a l (i+1)) x y (fun r hr => by
        --> r : ℝ;  hr : r ∈ Set.Icc (gr g a i) (gr g a (i + 1))
        --> ⊢ r * cel (gr g a i) (gr g a (i + 1)) (if l = 0 ∧ i = dj g a then -3000 else dt g a l i) (dt g a l (i + 1)) ≤ r * (sF g a r - 2 * dg g a * r) + 2 * ↑l
        have r0 := x.trans hr.1
        --> r0 : 0 ≤ r
        refine (mul_le_mul_of_nonneg_left (c i hi) r0).trans ?_
        --> ⊢ r * (tF g a i - sK g a * (dR g a / 100000) - 2 * dg g a * gr g a (i + 1) + 2 * ↑l / gr g a (i + 1)) ≤ …
        rw [mul_add]
        --> ⊢ r * (… - 2 * dg g a * gr g a (i + 1)) + r * (2 * ↑l / gr g a (i + 1)) ≤ …
        refine add_le_add (mul_le_mul_of_nonneg_left ?_ r0) ?_
        --> ⊢ tF g a i - sK g a * (dR g a / 100000) - 2 * dg g a * gr g a (i + 1) ≤ sF g a r - 2 * dg g a * r
        · nlinarith only [(abs_le.1 (w r hr)).1,hr.2,(H.2.1 g hg a ha).2.1]
        --> ⊢ r * (2 * ↑l / gr g a (i + 1)) ≤ 2 * ↑l
        · rw [← mul_div_assoc,div_le_iff₀ (x.trans_lt y)]; /-> ⊢ r * (2 * ↑l) ≤ 2 * ↑l * gr g a (i + 1) -/ nlinarith only [hr.2,Nat.cast_nonneg (α:=ℝ) l])
      --> q : (gr g a i ^ 2 * if l = 0 ∧ i = dj g a then -3000 else dt g a l i) * z (gr g a i) ^ 2 - gr g a (i + 1) ^ 2 * dt g a l (i + 1) * z (gr g a (i + 1)) ^ 2 ≤ ∫ (r : ℝ) in gr g a i..gr g a (i + 1), r ^ 2 * d r ^ 2 + (r * (sF g a r - 2 * dg g a * r) + 2 * ↑l) * z r ^ 2
      rw [← intervalIntegral.integral_add_adjacent_intervals (b:=gr g a i) (by cint) (by cint)]
      --> ⊢ … ≤ (∫ (x : ℝ) in 0..gr g a i, x ^ 2 * d x ^ 2 + (x * (sF g a x - 2 * dg g a * x) + 2 * ↑l) * z x ^ 2) + ∫ (x : ℝ) in gr g a i..gr g a (i + 1), x ^ 2 * d x ^ 2 + (x * (sF g a x - 2 * dg g a * x) + 2 * ↑l) * z x ^ 2
      split_ifs at q with j
      --> j : l = 0 ∧ i = dj g a;  q : gr g a i ^ 2 * -3000 * z (gr g a i) ^ 2 - … ≤ …
      · have o := h0 j.1
        --> o : z (gr g a (dj g a)) = 0
        rw [← j.2] at o
        --> o : z (gr g a i) = 0
        rw [o] at q ih
        --> ih : -(gr g a i ^ 2 * dt g a l i * 0 ^ 2) ≤ …;  q : gr g a i ^ 2 * -3000 * 0 ^ 2 - … ≤ …
        linarith only [q,ih]
      --> j : ¬(l = 0 ∧ i = dj g a);  q : gr g a i ^ 2 * dt g a l i * z (gr g a i) ^ 2 - … ≤ …
      · linarith only [q,ih]
  have k := k _ le_rfl
  --> k : -(gr g a 100000 ^ 2 * dt g a l 100000 * z (gr g a 100000) ^ 2) ≤ ∫ (r : ℝ) in 0..gr g a 100000, …
  rw [grN] at k
  --> k : -(dR g a ^ 2 * dt g a l 100000 * z (dR g a) ^ 2) ≤ ∫ (r : ℝ) in 0..dR g a, …
  exact le_trans (by nlinarith only [e,sq_nonneg (dR g a*z (dR g a))]) k
lemma norpos : 0<nor g a := intervalIntegral.intervalIntegral_pos_of_pos_on (by cint) (fun r hr => by have := hr.1; unfold phi; positivity) (H.2.1 g hg a ha).1
lemma swave {z d : ℝ → ℝ} (hz : ∀ r, HasDerivAt z (d r) r) (hd : Continuous d) :
    0  ≤  (∫ r in (0:ℝ)..dR g a, r^2*d r^2+(r*(sF g a r-2*dg g a*r)+2*(0:ℕ))*z r^2)/2+dg g a/nor g a*(∫ r in (0:ℝ)..dR g a,r^2*(phi g a r*z r))^2 := by
  have Q {z d : ℝ → ℝ} (hz : ∀ r, HasDerivAt z (d r) r) (hd : Continuous d) : (∫ r in (0:ℝ)..dR g a, r^2*d r^2+(r*(sF g a r-2*dg g a*r)+2*(0:ℕ))*z r^2) = ∫ r in (0:ℝ)..dR g a,r^2*(d r+sp g a r*z r)^2-2*dg g a*r^2*z r^2 := by
    have := dcont hz
    --> this : Continuous z
    have k := ric hz (dsp g a) hd (csd g a) 0 (dR g a)
    --> k : ∫ (r : ℝ) in 0..dR g a, r ^ 2 * d r ^ 2 + r * (r * (sp g a r ^ 2 - sd g a r) - 2 * sp g a r) * z r ^ 2 = (∫ (r : ℝ) in 0..dR g a, r ^ 2 * (d r + sp g a r * z r) ^ 2) - (dR g a ^ 2 * sp g a (dR g a) * z (dR g a) ^ 2 - 0 ^ 2 * sp g a 0 * z 0 ^ 2)
    rw [show sp g a (dR g a)=0 by simp [sp]] at k
    --> k : … = … - (dR g a ^ 2 * 0 * z (dR g a) ^ 2 - 0 ^ 2 * sp g a 0 * z 0 ^ 2)
    norm_num only [mul_zero,zero_mul,sub_zero] at k
    --> k : … = ∫ (r : ℝ) in 0..dR g a, r ^ 2 * (d r + sp g a r * z r) ^ 2
    symm
    --> ⊢ … = ∫ (r : ℝ) in 0..dR g a, r ^ 2 * d r ^ 2 + (r * (sF g a r - 2 * dg g a * r) + 2 * ↑0) * z r ^ 2
    rw [intervalIntegral.integral_sub (by cint) (by cint),← k,← intervalIntegral.integral_sub (by cint) (by cint)]
    --> ⊢ ∫ (x : ℝ) in 0..dR g a, x ^ 2 * d x ^ 2 + x * (x * (sp g a x ^ 2 - sd g a x) - 2 * sp g a x) * z x ^ 2 - 2 * dg g a * x ^ 2 * z x ^ 2 = …
    congr 1; ext r; unfold sF; push_cast; /-> r : ℝ  ⊢ r ^ 2 * d r ^ 2 + r * (r * (sp g a r ^ 2 - sd g a r) - 2 * sp g a r) * z r ^ 2 - 2 * dg g a * r ^ 2 * z r ^ 2 = r ^ 2 * d r ^ 2 + (r * (r * (sp g a r ^ 2 - sd g a r) - 2 * sp g a r - 2 * dg g a * r) + 2 * 0) * z r ^ 2 -/ ring
  have := dcont hz
  --> this : Continuous z
  obtain ⟨c,hc⟩ : ∃ c, z (gr g a (dj g a))-c*phi g a (gr g a (dj g a))=0 := ⟨_,sub_eq_zero.2 (div_mul_cancel₀ _ (Real.exp_ne_zero _)).symm⟩
  have D (r) := (hz r).fun_sub ((dphi g a r).const_mul c)
  --> D : ∀ (r : ℝ), HasDerivAt (fun i => z i - c * phi g a i) (d r - c * (phi g a r * -sp g a r)) r
  have k := chain1 H hg ha (l:=0) (by norm_num) D (by fun_prop) fun _ => hc
  --> k : 0 ≤ ∫ (r : ℝ) in 0..dR g a, r ^ 2 * (d r - c * (phi g a r * -sp g a r)) ^ 2 + (r * (sF g a r - 2 * dg g a * r) + 2 * ↑0) * (z r - c * phi g a r) ^ 2
  rw [Q D (by fun_prop)] at k
  --> k : 0 ≤ ∫ (r : ℝ) in 0..dR g a, r ^ 2 * (d r - c * (phi g a r * -sp g a r) + sp g a r * (z r - c * phi g a r)) ^ 2 - 2 * dg g a * r ^ 2 * (z r - c * phi g a r) ^ 2
  rw [Q hz hd]
  --> ⊢ 0 ≤ (∫ (r : ℝ) in 0..dR g a, r ^ 2 * (d r + sp g a r * z r) ^ 2 - 2 * dg g a * r ^ 2 * z r ^ 2) / 2 + …
  have k2 : 0 ≤ (∫ r in (0:ℝ)..dR g a,r^2*(d r+sp g a r*z r)^2-2*dg g a*r^2*z r^2)+4*dg g a*c*(∫ r in (0:ℝ)..dR g a,r^2*(phi g a r*z r))-2*dg g a*c^2*nor g a := by
    simp only [nor,← intervalIntegral.integral_const_mul]
    --> ⊢ 0 ≤ (… + ∫ (x : ℝ) in 0..dR g a, 4 * dg g a * c * (x ^ 2 * (phi g a x * z x))) - ∫ (x : ℝ) in 0..dR g a, 2 * dg g a * c ^ 2 * (x ^ 2 * phi g a x ^ 2)
    rw [← intervalIntegral.integral_add (by cint) (by cint),← intervalIntegral.integral_sub (by cint) (by cint)]
    --> ⊢ 0 ≤ ∫ (x : ℝ) in 0..dR g a, x ^ 2 * (d x + sp g a x * z x) ^ 2 - 2 * dg g a * x ^ 2 * z x ^ 2 + … - …
    refine k.trans_eq ?_
    --> ⊢ ∫ (r : ℝ) in 0..dR g a, r ^ 2 * (d r - c * (phi g a r * -sp g a r) + sp g a r * (z r - c * phi g a r)) ^ 2 - 2 * dg g a * r ^ 2 * (z r - c * phi g a r) ^ 2 = …
    congr 1; ext r; /-> r : ℝ  ⊢ … = r ^ 2 * (d r + sp g a r * z r) ^ 2 - 2 * dg g a * r ^ 2 * z r ^ 2 + 4 * dg g a * c * (r ^ 2 * (phi g a r * z r)) - 2 * dg g a * c ^ 2 * (r ^ 2 * phi g a r ^ 2) -/ ring
  generalize (∫ r in (0:ℝ)..dR g a,r^2*(phi g a r*z r))=S at *
  --> S : ℝ;  k2 : 0 ≤ … + 4 * dg g a * c * S - 2 * dg g a * c ^ 2 * nor g a
  --> ⊢ 0 ≤ … + dg g a / nor g a * S ^ 2
  have n := norpos H hg ha
  --> n : 0 < nor g a
  have p := mul_nonneg (div_nonneg (H.2.1 g hg a ha).2.1 n.le) (sq_nonneg (S-c*nor g a))
  --> p : 0 ≤ dg g a / nor g a * (S - c * nor g a) ^ 2
  have e : dg g a/nor g a*(S-c*nor g a)^2=dg g a/nor g a*S^2-2*dg g a*c*S+dg g a*c^2*nor g a := by field_simp; /-> ⊢ dg g a * (S - nor g a * c) ^ 2 = dg g a * (S * (S - nor g a * c * 2) + nor g a ^ 2 * c ^ 2) -/ ring
  linarith only [p,e,k2]
end
end

-- Module Lo
section
noncomputable section
open QM Numerics Finset MeasureTheory
def cut (g a : ℕ) : ℝ → ℝ := (Set.Iic (dR g a)).indicator fun _ => 1
lemma cutE (g a r) : cut g a r=if r ≤ dR g a then 1 else 0 := by simp [cut,Set.indicator]
@[fun_prop] lemma mcut (g a) : Measurable (cut g a) := measurable_const.indicator measurableSet_Iic
@[fun_prop] lemma scut (g a) (c : Space) : Slow fun x : Space => cut g a ‖x-c‖ := (Slow.const 1).mono (by fun_prop) fun x => by rw [cutE]; /-> ⊢ |if ‖x - c‖ ≤ dR g a then 1 else 0| ≤ 1 -/ split_ifs <;> simp
lemma icut {g a} (h : 0<dR g a) {f k : ℝ → ℝ} (e : ∀ r>0, k r=if r ≤ dR g a then f r else 0) : ∫ r in Set.Ioi 0,k r = ∫ r in (0:ℝ)..dR g a,f r := by
  rw [intervalIntegral.integral_of_le h.le,← Set.Ioi_inter_Iic,← setIntegral_indicator measurableSet_Iic]
  --> ⊢ ∫ (r : ℝ) in Set.Ioi 0, k r = ∫ (x : ℝ) in Set.Ioi 0, (Set.Iic (dR g a)).indicator f x ∂volume
  exact setIntegral_congr_fun measurableSet_Ioi fun r hr => by simp [e r hr,Set.indicator]
def pot (g a : ℕ) (r : ℝ) := cut g a r*(sF g a r/2-dg g a*r)/r
lemma rcut (g a) (c : Space) {f : Space → ℝ} (hf : Continuous f) : Rapid fun x => cut g a ‖x-c‖*f x := by
  refine ⟨by fun_prop,fun n => ?_⟩
  --> n : ℕ  ⊢ ∃ C, ∀ (x : Space), (1 + ‖x‖) ^ n * |cut g a ‖x - c‖ * f x| ≤ C
  obtain ⟨C,h⟩ := (isCompact_closedBall c (dR g a)).bddAbove_image (f:=fun x => (1+‖x‖)^n*|f x|) (by fun_prop)
  --> C : ℝ;  h : C ∈ upperBounds ((fun x => (1 + ‖x‖) ^ n * |f x|) '' Metric.closedBall c (dR g a))
  refine ⟨max C 0,fun x => ?_⟩
  --> x : Space  ⊢ (1 + ‖x‖) ^ n * |cut g a ‖x - c‖ * f x| ≤ max C 0
  rw [cutE]; split_ifs with q
  --> q : ‖x - c‖ ≤ dR g a  ⊢ (1 + ‖x‖) ^ n * |1 * f x| ≤ max C 0
  · rw [one_mul]; /-> ⊢ (1 + ‖x‖) ^ n * |f x| ≤ max C 0 -/ exact le_max_of_le_left (h ⟨x,mem_closedBall_iff_norm.2 q,rfl⟩)
  --> q : ¬‖x - c‖ ≤ dR g a  ⊢ (1 + ‖x‖) ^ n * |0 * f x| ≤ max C 0
  · simp
def pot3 (g a : ℕ) (x : Space) := pot g a ‖x-cen g a‖
@[fun_prop] lemma wpot (g a) : Weight (pot3 g a) :=
  Slow.div_weight (rcut g a (cen g a) (f:=fun x => sF g a ‖x-cen g a‖/2-dg g a*‖x-cen g a‖) (by fun_prop)).slow (by fun_prop)
def orb (g a : ℕ) (x : Space) := timesHarmonic (fun r => cut g a r*phi g a r) 0 0 (x-cen g a)
@[fun_prop] lemma rorb (g a) : Rapid (orb g a) := by
  have e := timesHarmonic_pow_mul (l:=0) (m:=0) (by simp) (fun r => cut g a r*phi g a r)
  --> e : ∀ (x : Space), timesHarmonic (fun r => r ^ 0 * (cut g a r * phi g a r)) 0 0 x = cut g a ‖x‖ * phi g a ‖x‖ * solidHarmonic 0 0 x
  simp only [pow_zero,one_mul] at e
  --> e : ∀ (x : Space), timesHarmonic (fun r => cut g a r * phi g a r) 0 0 x = …
  unfold orb; simp only [e,mul_assoc]
  --> ⊢ Rapid fun x => cut g a ‖x - cen g a‖ * (phi g a ‖x - cen g a‖ * solidHarmonic 0 0 (x - cen g a))
  exact rcut _ _ _ (by fun_prop)
lemma erfM : Monotone Numerics.erf := fun a b h => by
  simpa [softCoulomb_eq_erf _ one_ne_zero] using softCoulomb_mono 1 h
lemma erf1 (a) : Numerics.erf a ≤ 1 := by
  simpa [softCoulomb_eq_erf _ one_ne_zero] using softCoulomb_le a one_pos
lemma eeM (g a) {r s : ℝ} (h : r ≤ s) : ee g a s ≤ ee g a r :=
  sub_le_sub_left (sum_le_sum fun k _ => mul_le_mul_of_nonneg_left (erfM (mul_le_mul_of_nonneg_left h (by positivity))) (le_max_left _ _)) _
lemma cenD (g a b) : ‖cen g a-cen g b‖=nD g a b := by
  simp [EuclideanSpace.norm_eq,nD,cen,pos3,Fin.sum_univ_three,sum_range_succ]
variable (H : Lib.Facts) {g : ℕ} (hg : g<2)
include H hg
lemma orbN {a} (ha : a<8) : ∫ x,orb g a x^2=nor g a := by
  have i : Integrable fun x => orb g a x*orb g a x := by fun_prop
  have j := i.comp_add_right (cen g a)
  --> j : Integrable (fun t => orb g a (t + cen g a) * orb g a (t + cen g a)) volume
  rw [← integral_add_right_eq_self _ (cen g a)]
  --> ⊢ ∫ (x : Space), orb g a (x + cen g a) ^ 2 ∂volume = nor g a
  simp only [orb,sq,add_sub_cancel_right] at j ⊢
  --> j : Integrable (fun t => timesHarmonic (fun r => cut g a r * phi g a r) 0 0 t * timesHarmonic (fun r => cut g a r * phi g a r) 0 0 t) volume
  --> ⊢ ∫ (x : Space), timesHarmonic (fun r => cut g a r * phi g a r) 0 0 x * timesHarmonic (fun r => cut g a r * phi g a r) 0 0 x ∂volume = nor g a
  rw [integral_timesHarmonic_mul_timesHarmonic (by simp) (by simp) j,if_pos ⟨rfl,rfl⟩]
  --> ⊢ ∫ (r : ℝ) in Set.Ioi 0, r ^ 2 * (cut g a r * phi g a r * (cut g a r * phi g a r)) = nor g a
  exact icut (H.2.1 g hg a ha).1 fun r _ => by rw [cutE]; /-> r : ℝ;  x✝ : r > 0  ⊢ r ^ 2 * ((if r ≤ dR g a then 1 else 0) * phi g a r * ((if r ≤ dR g a then 1 else 0) * phi g a r)) = if r ≤ dR g a then r ^ 2 * phi g a r ^ 2 else 0 -/ split_ifs <;> ring
lemma ball1 {a} (ha : a<8) {u : Space → ℝ} (hu : Test u) : 0 ≤ (∫ x,cut g a ‖x-cen g a‖*(gradSq u x/2)+pot3 g a x*u x^2)+dg g a/nor g a*(∫ x,orb g a x*u x)^2 := by
  have R := (H.2.1 g hg a ha).1
  --> R : 0 < dR g a
  have E (l : ℕ) (hl : l<2) (z) : radialEnergy (cut g a) (pot g a) l z=(∫ r in (0:ℝ)..dR g a,r^2*deriv z r^2+(r*(sF g a r-2*dg g a*r)+2*l)*z r^2)/2 := by
    rw [← intervalIntegral.integral_div]
    --> ⊢ … = ∫ (x : ℝ) in 0..dR g a, (x ^ 2 * deriv z x ^ 2 + (x * (sF g a x - 2 * dg g a * x) + 2 * ↑l) * z x ^ 2) / 2
    refine icut R fun r hr => ?_
    --> r : ℝ;  hr : r > 0
    --> ⊢ cut g a r * ((r ^ 2 * deriv z r ^ 2 + ↑l * (↑l + 1) * z r ^ 2) / 2) + r ^ 2 * pot g a r * z r ^ 2 = if r ≤ dR g a then (r ^ 2 * deriv z r ^ 2 + (r * (sF g a r - 2 * dg g a * r) + 2 * ↑l) * z r ^ 2) / 2 else 0
    rw [pot,cutE]; split_ifs
    --> h✝ : r ≤ dR g a  ⊢ 1 * … + r ^ 2 * (1 * (sF g a r / 2 - dg g a * r) / r) * z r ^ 2 = …
    · interval_cases l <;> push_cast <;> field_simp <;> ring
    --> h✝ : ¬r ≤ dR g a  ⊢ 0 * … + r ^ 2 * (0 * (sF g a r / 2 - dg g a * r) / r) * z r ^ 2 = 0
    · simp
  have D {z : ℝ → ℝ} (h : Test z) (r) : HasDerivAt z (deriv z r) r := (h.smooth.differentiable (by simp) r).hasDerivAt
  have C {z : ℝ → ℝ} (h : Test z) := h.smooth.continuous_deriv (by simp)
  --> C : ∀ {z : ℝ → ℝ}, Test z → Continuous (deriv z)
  have k := sum_radialEnergy_le (w:=cut g a) (v:=pot g a) (cen g a) 1 hu (fun r _ => by rw [cutE]; positivity) (continuous_const.locallyIntegrable.indicator measurableSet_Iic) (by
    --> ⊢ LocallyIntegrable (fun r => r ^ 2 * pot g a r) volume
    have c : Continuous fun r => r*(sF g a r/2-dg g a*r) := by fun_prop
    have e : (fun r => r^2*pot g a r)=(Set.Iic (dR g a)).indicator fun r => r*(sF g a r/2-dg g a*r) := by
      ext r; simp only [pot,cutE,Set.indicator,Set.mem_Iic]; /-> r : ℝ  ⊢ r ^ 2 * ((if r ≤ dR g a then 1 else 0) * (sF g a r / 2 - dg g a * r) / r) = if r ≤ dR g a then r * (sF g a r / 2 - dg g a * r) else 0 -/ grind
    rw [e]; exact c.locallyIntegrable.indicator measurableSet_Iic) (mcut g a) (by unfold pot; fun_prop) (fun z hz => by
    --> z : ℝ → ℝ;  hz : Test z  ⊢ 0 ≤ radialEnergy (cut g a) (pot g a) 1 z
    rw [E 1 (by simp)]; /-> ⊢ 0 ≤ (∫ (r : ℝ) in 0..dR g a, r ^ 2 * deriv z r ^ 2 + (r * (sF g a r - 2 * dg g a * r) + 2 * ↑1) * z r ^ 2) / 2 -/ exact div_nonneg (chain1 H hg ha (by simp) (D hz) (C hz) (by simp)) (by simp))
  --> k : ∑ l ∈ range 1, ∑ m ∈ Icc (-↑l) ↑l, radialEnergy (cut g a) (pot g a) l (partialWave (cen g a) l m u) ≤ ∫ (x : Space), cut g a ‖x - cen g a‖ * (gradSq u x / 2) + pot g a ‖x - cen g a‖ * u x ^ 2
  simp only [sum_range_one,Nat.cast_zero,neg_zero,Icc_self,sum_singleton] at k
  --> k : radialEnergy (cut g a) (pot g a) 0 (partialWave (cen g a) 0 0 u) ≤ …
  rw [E 0 (by simp)] at k
  --> k : (∫ (r : ℝ) in 0..dR g a, r ^ 2 * deriv (partialWave (cen g a) 0 0 u) r ^ 2 + (r * (sF g a r - 2 * dg g a * r) + 2 * ↑0) * partialWave (cen g a) 0 0 u r ^ 2) / 2 ≤ …
  have t := test_partialWave hu (cen g a) 0 0
  --> t : Test (partialWave (cen g a) 0 0 u)
  have e : ∫ x,orb g a x*u x = ∫ r in (0:ℝ)..dR g a,r^2*(phi g a r*partialWave (cen g a) 0 0 u r) :=
    (integral_timesHarmonic_mul _ (show Integrable fun x => orb g a x*u x by fun_prop)).trans (icut R fun r _ => by rw [cutE]; /-> r : ℝ;  x✝ : r > 0  ⊢ r ^ 2 * ((if r ≤ dR g a then 1 else 0) * phi g a r * partialWave (cen g a) 0 0 u r) = if r ≤ dR g a then r ^ 2 * (phi g a r * partialWave (cen g a) 0 0 u r) else 0 -/ split_ifs <;> ring)
  rw [e]
  --> ⊢ 0 ≤ … + dg g a / nor g a * (∫ (r : ℝ) in 0..dR g a, r ^ 2 * (phi g a r * partialWave (cen g a) 0 0 u r)) ^ 2
  exact (swave H hg ha (D t) (C t)).trans (add_le_add k le_rfl)
lemma ee0 {a} (ha : a<8) (r) : 0 ≤ ee g a r :=
  sub_nonneg.2 (le_trans (sum_le_sum fun k _ => mul_le_of_le_one_right (le_max_left _ _) (erf1 _)) (H.2.1 g hg a ha).2.2.1)
lemma point1 (x : Space) (hx : ∀ a,x≠cen g a) : (∑ a ∈ range 8,cut g a ‖x-cen g a‖) ≤ 1 ∧ (∑ a ∈ range 8,pot3 g a x)+dm g+∑ a ∈ range 8,ee g a ‖x-cen g a‖/‖x-cen g a‖ ≤ 0 := by
  obtain ⟨a,ma,mi⟩ := exists_min_image (range 8) (fun a => ‖x-cen g a‖-dR g a) (by simp)
  --> a : ℕ;  ma : a ∈ range 8;  mi : ∀ x' ∈ range 8, ‖x - cen g a‖ - dR g a ≤ ‖x - cen g x'‖ - dR g x'
  have ha := mem_range.1 ma
  --> ha : a < 8
  obtain ⟨R,G,-,out,sep⟩ := H.2.1 g hg a ha
  --> R : 0 < dR g a;  G : 0 ≤ dg g a
  --> out : ∀ i < 2001, dm g + ∑ b ∈ range 8, ee g b (far g a b i) / far g a b i ≤ 0
  --> sep : ∀ b < 8, b = a ∨ dR g a + dR g b < nD g a b
  have S {b} (hb : b∈range 8) (n : b≠a) := (sep b (mem_range.1 hb)).resolve_left n
  --> S : ∀ {b : ℕ}, b ∈ range 8 → b ≠ a → dR g a + dR g b < nD g a b
  have T (b) : nD g a b ≤ ‖x-cen g a‖+‖x-cen g b‖ := by
    simpa only [dist_eq_norm,cenD] using dist_triangle_left (cen g a) (cen g b) x
  have M {b} (hb : b∈range 8) {r s : ℝ} (h : 0<r) (k : r ≤ s) : ee g b s/s ≤ ee g b r/r := div_le_div₀ (ee0 H hg (mem_range.1 hb) _) (eeM g b k) h k
  have W (s) (hs : s ≤ dR g a) (h : ∀ b∈range 8,b≠a → nD g a b-s ≤ ‖x-cen g b‖) : (∑ b ∈ range 8,ee g b ‖x-cen g b‖/‖x-cen g b‖) ≤ ee g a ‖x-cen g a‖/‖x-cen g a‖+ww g a s := by
    rw [ww,← add_sum_erase _ _ ma,← add_sum_erase _ _ ma,if_pos rfl,zero_add]
    --> ⊢ … + ∑ x_1 ∈ (range 8).erase a, ee g x_1 ‖x - cen g x_1‖ / ‖x - cen g x_1‖ ≤ ee g a ‖x - cen g a‖ / ‖x - cen g a‖ + ∑ x ∈ (range 8).erase a, if x = a then 0 else ee g x (nD g a x - s) / (nD g a x - s)
    refine add_le_add le_rfl (sum_le_sum fun b hb => ?_)
    --> b : ℕ;  hb : b ∈ (range 8).erase a
    --> ⊢ ee g b ‖x - cen g b‖ / ‖x - cen g b‖ ≤ if b = a then 0 else ee g b (nD g a b - s) / (nD g a b - s)
    obtain ⟨n,hb⟩ := mem_erase.1 hb
    --> n : b ≠ a;  hb : b ∈ range 8
    rw [if_neg n]
    --> ⊢ ee g b ‖x - cen g b‖ / ‖x - cen g b‖ ≤ ee g b (nD g a b - s) / (nD g a b - s)
    exact M hb (by linarith [S hb n,(H.2.1 g hg b (mem_range.1 hb)).1]) (h b hb n)
  have r0 : 0<‖x-cen g a‖ := norm_pos_iff.2 (sub_ne_zero.2 (hx a))
  by_cases q : ‖x-cen g a‖ ≤ dR g a
  --> q : ‖x - cen g a‖ ≤ dR g a
  · have z (b) (hb : b∈range 8) (n : b≠a) : cut g b ‖x-cen g b‖=0 := by rw [cutE,if_neg]; /-> ⊢ ¬‖x - cen g b‖ ≤ dR g b -/ linarith [S hb n,T b]
    rw [sum_eq_single_of_mem a ma z,sum_eq_single_of_mem (f:=fun a => pot3 g a x) a ma (fun b hb n => by simp [pot3,pot,z b hb n]),pot3,pot,cutE,if_pos q]
    --> ⊢ 1 ≤ 1 ∧ 1 * (sF g a ‖x - cen g a‖ / 2 - dg g a * ‖x - cen g a‖) / ‖x - cen g a‖ + dm g + … ≤ 0
    refine ⟨le_rfl,?_⟩
    --> ⊢ 1 * (sF g a ‖x - cen g a‖ / 2 - dg g a * ‖x - cen g a‖) / ‖x - cen g a‖ + dm g + ∑ a ∈ range 8, ee g a ‖x - cen g a‖ / ‖x - cen g a‖ ≤ 0
    obtain ⟨i,hi,hr⟩ := exists_mesh_cell (gr g a) (m:=100000) (x:=‖x-cen g a‖) (by simp) (by rw [gr0,grN]; /-> ⊢ ‖x - cen g a‖ ∈ Set.Icc 0 (dR g a) -/ exact ⟨r0.le,q⟩)
    --> i : ℕ;  hi : i < 100000;  hr : ‖x - cen g a‖ ∈ Set.Icc (gr g a i) (gr g a (i + 1))
    obtain ⟨-,-,y,l⟩ := grid H hg ha hi
    --> y : gr g a (i + 1) ≤ dR g a
    --> l : ∀ r ∈ Set.Icc (gr g a i) (gr g a (i + 1)), |sF g a r - tF g a i| ≤ sK g a * (dR g a / 100000)
    refine (add_le_add le_rfl (W _ y fun b _ _ => by linarith [T b,hr.2])).trans ?_
    --> ⊢ … + (… + ww g a (gr g a (i + 1))) ≤ 0
    have w0 : 0 ≤ ww g a (gr g a (i+1)) := sum_nonneg fun b hb => by
      --> b : ℕ;  hb : b ∈ range 8
      --> ⊢ 0 ≤ if b = a then 0 else ee g b (nD g a b - gr g a (i + 1)) / (nD g a b - gr g a (i + 1))
      split_ifs with n
      --> n : b = a  ⊢ 0 ≤ 0
      · rfl
      --> n : ¬b = a  ⊢ 0 ≤ ee g b (nD g a b - gr g a (i + 1)) / (nD g a b - gr g a (i + 1))
      · exact div_nonneg (ee0 H hg (mem_range.1 hb) _) (by linarith [S hb n,(H.2.1 g hg b (mem_range.1 hb)).1])
    generalize ‖x-cen g a‖=r at r0 hr ⊢
    --> r : ℝ;  r0 : 0 < r;  hr : r ∈ Set.Icc (gr g a i) (gr g a (i + 1))
    --> ⊢ 1 * (sF g a r / 2 - dg g a * r) / r + dm g + (ee g a r / r + ww g a (gr g a (i + 1))) ≤ 0
    apply le_of_mul_le_mul_right _ r0
    --> ⊢ (1 * (sF g a r / 2 - dg g a * r) / r + dm g + (ee g a r / r + ww g a (gr g a (i + 1)))) * r ≤ 0 * r
    simp only [add_mul,div_mul_cancel₀ _ r0.ne']
    --> ⊢ 1 * (sF g a r / 2 - dg g a * r) + dm g * r + (ee g a r + ww g a (gr g a (i + 1)) * r) ≤ 0 * r
    nlinarith only [H.2.2.1 g hg a ha i hi,(abs_le.1 (l r hr)).2,eeM g a hr.1,hr.1,hr.2,w0,G,(H.1 g hg).2.1]
  --> q : ¬‖x - cen g a‖ ≤ dR g a
  · have z (b) (hb : b∈range 8) : cut g b ‖x-cen g b‖=0 := by rw [cutE,if_neg]; linarith [mi b hb]
    rw [sum_eq_zero z,sum_eq_zero (f:=fun a => pot3 g a x) (fun b hb => by simp [pot3,pot,z b hb])]
    --> ⊢ 0 ≤ 1 ∧ 0 + dm g + ∑ a ∈ range 8, ee g a ‖x - cen g a‖ / ‖x - cen g a‖ ≤ 0
    refine ⟨by simp,?_⟩
    --> ⊢ 0 + dm g + ∑ a ∈ range 8, ee g a ‖x - cen g a‖ / ‖x - cen g a‖ ≤ 0
    obtain ⟨i,hi,l,u⟩ : ∃ i : ℕ, i<2001 ∧ (i:ℝ)/1000 ≤ ‖x-cen g a‖-dR g a ∧ (i≠2000 → ‖x-cen g a‖-dR g a ≤ ((i:ℝ)+1)/1000) := by
      rcases le_total 2 (‖x-cen g a‖-dR g a) with h|h
      --> h : 2 ≤ ‖x - cen g a‖ - dR g a
      · exact ⟨2000,by simp,by push_cast; linarith,by simp⟩
      --> h : ‖x - cen g a‖ - dR g a ≤ 2
      obtain ⟨i,hi,l,u⟩ := exists_mesh_cell (fun i => (i:ℝ)/1000) (m:=2000) (x:=‖x-cen g a‖-dR g a) (by simp) (by constructor <;> push_cast <;> linarith)
      --> i : ℕ;  hi : i < 2000;  l : ↑i / 1000 ≤ ‖x - cen g a‖ - dR g a
      --> u : ‖x - cen g a‖ - dR g a ≤ ↑(i + 1) / 1000
      exact ⟨i,by omega,l,fun _ => by simpa using u⟩
    refine le_trans ?_ (out i hi)
    --> ⊢ … ≤ dm g + ∑ b ∈ range 8, ee g b (far g a b i) / far g a b i
    rw [zero_add]
    --> ⊢ dm g + ∑ a ∈ range 8, ee g a ‖x - cen g a‖ / ‖x - cen g a‖ ≤ dm g + ∑ b ∈ range 8, ee g b (far g a b i) / far g a b i
    refine add_le_add le_rfl (sum_le_sum fun b hb => M hb (lt_max_of_lt_left ?_) (max_le (by linarith [mi b hb]) ?_))
    --> b : ℕ;  hb : b ∈ range 8  ⊢ 0 < dR g b + ↑i / 1000
    · have := (H.2.1 g hg b (mem_range.1 hb)).1; /-> this : 0 < dR g b -/ positivity
    --> b : ℕ;  hb : b ∈ range 8
    --> ⊢ (if i = 2000 then 0 else nD g a b - dR g a - (↑i + 1) / 1000) ≤ ‖x - cen g b‖
    · split_ifs with n
      --> n : i = 2000  ⊢ 0 ≤ ‖x - cen g b‖
      · positivity
      --> n : ¬i = 2000  ⊢ nD g a b - dR g a - (↑i + 1) / 1000 ≤ ‖x - cen g b‖
      · linarith [u n,T b]
omit H hg in
def veff (g : ℕ) (x : Space) := (∑ b ∈ range 24,qq g b*softCoulomb (1/√(dw g+dv g b)) ‖x-cen g (b/3)‖)-∑ a ∈ range 8,nZ a/‖x-cen g a‖
omit H hg in
@[fun_prop] lemma wveff (g) : Weight (veff g) := by
  refine Weight.sub (Slow.weight ?_) (by fun_prop)
  --> ⊢ Slow fun x => ∑ b ∈ range 24, qq g b * softCoulomb (1 / √(dw g + dv g b)) ‖x - cen g (b / 3)‖
  fun_prop
lemma one1 (u) (hu : Test u) : dm g*∫ x,u x^2  ≤  form₁ (veff g) u u+∑ a ∈ range 8,dg g a/nor g a*(∫ x,orb g a x*u x)^2 := by
  have k := sum_nonneg fun a (ha : a∈range 8) => ball1 H hg (mem_range.1 ha) hu
  --> k : 0 ≤ ∑ i ∈ range 8, ((∫ (x : Space), cut g i ‖x - cen g i‖ * (gradSq u x / 2) + pot3 g i x * u x ^ 2) + dg g i / nor g i * (∫ (x : Space), orb g i x * u x) ^ 2)
  have G : Rapid (gradSq u) := by unfold gradSq; /-> ⊢ Rapid fun x => ∑ k, pd (unit k) u x ^ 2 -/ fun_prop
  have I (a) : Integrable fun x => cut g a ‖x-cen g a‖*(gradSq u x/2)+pot3 g a x*u x^2 :=
    ((scut g a (cen g a)).weight.mul_rapid (g:=fun x => gradSq u x/2) (by fun_prop)).integrable.add (show Integrable fun x => pot3 g a x*u x^2 by fun_prop)
  rw [sum_add_distrib,← integral_finsetSum _ fun a _ => I a] at k
  --> k : 0 ≤ (∫ (a : Space), ∑ i ∈ range 8, (cut g i ‖a - cen g i‖ * (gradSq u a / 2) + pot3 g i a * u a ^ 2)) + ∑ x ∈ range 8, dg g x / nor g x * (∫ (x_1 : Space), orb g x x_1 * u x_1) ^ 2
  have m := integral_mono_ae (integrable_finsetSum (range 8) fun a _ => I a) (g:=fun x => gradSq u x/2+veff g x*u x^2-dm g*u x^2) (by fun_prop) (by
    --> ⊢ (fun a => ∑ i ∈ range 8, (cut g i ‖a - cen g i‖ * (gradSq u a / 2) + pot3 g i a * u a ^ 2)) ≤ᵐ[volume] fun x => gradSq u x / 2 + veff g x * u x ^ 2 - dm g * u x ^ 2
    filter_upwards [ae_all_iff.2 fun a => volume.ae_ne (cen g a)] with x hx
    --> x : Space;  hx : ∀ (i : ℕ), x ≠ cen g i
    --> ⊢ ∑ i ∈ range 8, (cut g i ‖x - cen g i‖ * (gradSq u x / 2) + pot3 g i x * u x ^ 2) ≤ …
    obtain ⟨p,q⟩ := point1 H hg x hx
    --> p : ∑ a ∈ range 8, cut g a ‖x - cen g a‖ ≤ 1
    --> q : ∑ a ∈ range 8, pot3 g a x + dm g + ∑ a ∈ range 8, ee g a ‖x - cen g a‖ / ‖x - cen g a‖ ≤ 0
    have e : (∑ a ∈ range 8,ee g a ‖x-cen g a‖/‖x-cen g a‖) = -veff g x := by
      have s (m a) := softCoulomb_eq_erf m (norm_ne_zero_iff.2 (sub_ne_zero.2 (hx a)))
      --> s : ∀ (m : ℝ) (a : ℕ), softCoulomb m ‖x - cen g a‖ = erf (m * ‖x - cen g a‖) / ‖x - cen g a‖
      simp only [veff,ee,s,sum_range_succ,sum_range_zero,Nat.reduceDiv,Nat.reduceMul,Nat.reduceAdd]
      ring
    rw [e] at q
    --> q : ∑ a ∈ range 8, pot3 g a x + dm g + -veff g x ≤ 0
    simp only [sum_add_distrib,← sum_mul]
    --> ⊢ (∑ i ∈ range 8, cut g i ‖x - cen g i‖) * (gradSq u x / 2) + (∑ i ∈ range 8, pot3 g i x) * u x ^ 2 ≤ …
    nlinarith only [p,q,sq_nonneg (u x),show 0 ≤ gradSq u x by unfold gradSq; /-> ⊢ 0 ≤ ∑ k, pd (unit k) u x ^ 2 -/ positivity])
  --> m : ∫ (x : Space), ∑ i ∈ range 8, (cut g i ‖x - cen g i‖ * (gradSq u x / 2) + pot3 g i x * u x ^ 2) ≤ ∫ (x : Space), gradSq u x / 2 + veff g x * u x ^ 2 - dm g * u x ^ 2
  rw [integral_sub (by fun_prop) (by fun_prop),integral_add (by fun_prop) (by fun_prop),integral_div,integral_const_mul] at m
  --> m : … ≤ ((∫ (a : Space), gradSq u a) / 2 + ∫ (a : Space), veff g a * u a ^ 2) - dm g * ∫ (a : Space), u a ^ 2
  rw [form₁_self (wveff g) hu.trial]
  --> ⊢ dm g * ∫ (x : Space), u x ^ 2 ≤ ((∫ (x : Space), gradSq u x) / 2 + ∫ (x : Space), veff g x * u x ^ 2) + …
  linarith only [k,m]
lemma lower : dlo g ≤ (molecule 22 11 (nuc g)).groundEnergy := by
  have R := regular_molecule 22 11 (nuc g)
  --> R : Regular (molecule 22 11 (nuc g))
  refine R.le_groundEnergy_iff_states.2 fun u ⟨s,c,p,n⟩ => ?_
  --> u : (Fin 22 → Space) → ℝ;  x✝ : (molecule 22 11 (nuc g)).IsState u;  s : ContDiff ℝ (↑⊤) u
  --> c : HasCompactSupport u;  p : (molecule 22 11 (nuc g)).Allowed u
  --> n : ∫ (x : Fin 22 → Space), u x ^ 2 = 1  ⊢ dlo g ≤ (molecule 22 11 (nuc g)).energy u
  have t : Test u := ⟨s,c⟩
  have F (s) := filling_squares (up:=11) s (by norm_num) p t (wveff g) (fun a _ => rorb g a) (fun a (ha : a∈range 8) => div_nonneg (H.2.1 g hg a (mem_range.1 ha)).2.1 (norpos H hg (mem_range.1 ha)).le) (one1 H hg)
  --> F : ∀ (s : ℕ), (↑(spinCount 22 11 s) * dm g - ∑ a ∈ range 8, dg g a / nor g a * ∫ (y : Space), orb g a y ^ 2) * ∫ (x : Config 22), u x ^ 2 ≤ ∑ i with spin 11 i = s, ((∫ (x : Config 22), gradSqOf i u x) / 2 + ∫ (x : Config 22), veff g (x i) * u x ^ 2)
  have k := add_spins (F 0) (F 1)
  --> k : ((↑(spinCount 22 11 0) * dm g - ∑ a ∈ range 8, dg g a / nor g a * ∫ (y : Space), orb g a y ^ 2) * ∫ (x : Config 22), u x ^ 2) + (↑(spinCount 22 11 1) * dm g - ∑ a ∈ range 8, dg g a / nor g a * ∫ (y : Space), orb g a y ^ 2) * ∫ (x : Config 22), u x ^ 2 ≤ ∑ i, ((∫ (x : Config 22), gradSqOf i u x) / 2 + ∫ (x : Config 22), veff g (x i) * u x ^ 2)
  have e : (∑ a ∈ range 8,dg g a/nor g a*∫ x,orb g a x^2)=∑ a ∈ range 8,dg g a := sum_congr rfl fun a ha => by
    --> a : ℕ;  ha : a ∈ range 8  ⊢ dg g a / nor g a * ∫ (x : Space), orb g a x ^ 2 = dg g a
    rw [orbN H hg (mem_range.1 ha),div_mul_cancel₀ _ (norpos H hg (mem_range.1 ha)).ne']
  rw [e,n,sum_add_distrib,show spinCount 22 11 0=11 from rfl,show spinCount 22 11 1=11 from rfl] at k
  --> k : (↑11 * dm g - ∑ a ∈ range 8, dg g a) * 1 + (↑11 * dm g - ∑ a ∈ range 8, dg g a) * 1 ≤ ∑ x, (∫ (x_1 : Config 22), gradSqOf x u x_1) / 2 + ∑ x, ∫ (x_1 : Config 22), veff g (x_1 x) * u x_1 ^ 2
  have W := R.weight
  --> W : Weight (molecule 22 11 (nuc g)).potential
  have U : Rapid fun x => u x^2 := by fun_prop
  have I (i : Fin 22) : Integrable fun x : Config 22 => veff g (x i)*u x^2 := by fun_prop
  have J := integrable_finsetSum univ fun i _ => I i
  --> J : Integrable (fun a => ∑ i, veff g (a i) * u a ^ 2) volume
  have K := U.integrable.const_mul (nR g-22*(1/√(2*Real.pi*dw g))-slf g/2)
  --> K : Integrable (fun x => (nR g - 22 * (1 / √(2 * Real.pi * dw g)) - slf g / 2) * u x ^ 2) volume
  have m := integral_mono_ae (J.add K) (W.mul_rapid U).integrable (ae_distinct.mono fun x hx => by
    --> x : Config 22;  hx : ∀ (i j : Fin 22), i ≠ j → x i ≠ x j
    --> ⊢ ((fun a => ∑ i, veff g (a i) * u a ^ 2) + fun x => (nR g - 22 * (1 / √(2 * Real.pi * dw g)) - slf g / 2) * u x ^ 2) x ≤ (fun x => (molecule 22 11 (nuc g)).potential x * u x ^ 2) x
    simp only [Pi.add_apply,← sum_mul,← add_mul]
    --> ⊢ (∑ i, veff g (x i) + …) * u x ^ 2 ≤ …
    refine mul_le_mul_of_nonneg_right ?_ (sq_nonneg _)
    --> ⊢ ∑ i, veff g (x i) + … ≤ …
    have o := onsager_clouds x (w:=fun _ => dw g) (fun _ => (H.1 g hg).1) (range 24) (qq g) (fun b => cen g (b/3)) (v:=dv g) fun b hb => (H.1 g hg).2.2 b (mem_range.1 hb)
    --> o : ∑ i, (∑ a ∈ range 24, qq g a * softCoulomb (1 / √(dw g + dv g a)) ‖x i - cen g (a / 3)‖ - 1 / √(2 * Real.pi * dw g)) - (∑ a ∈ range 24, ∑ b ∈ range 24, qq g a * softCoulomb (1 / √(dv g a + dv g b)) ‖cen g (a / 3) - cen g (b / 3)‖ * qq g b) / 2 ≤ ∑ i, ∑ j < i, softCoulomb (1 / √(dw g + dw g)) ‖x i - x j‖
    have o := o.trans (sum_le_sum fun i _ => sum_le_sum fun j hj => softCoulomb_le _ (norm_pos_iff.2 (sub_ne_zero.2 (hx i j (mem_Iio.1 hj).ne'))))
    --> o : … ≤ ∑ i, ∑ i_1 < i, 1 / ‖x i - x i_1‖
    have e : slf g=∑ a ∈ range 24,∑ b ∈ range 24,qq g a*softCoulomb (1/√(dv g a+dv g b)) ‖cen g (a/3)-cen g (b/3)‖*qq g b := by
      simp only [cenD,softCoulomb_eq_boys,slf,sof]
    rw [← e] at o
    --> o : … - slf g / 2 ≤ ∑ i, ∑ i_1 < i, 1 / ‖x i - x i_1‖
    simp only [molecule,coulomb,nucR,nucV,veff,sum_sub_distrib,sum_const,card_univ,Fintype.card_fin,nsmul_eq_mul,Nat.cast_ofNat] at o ⊢
    --> o : ∑ x_1, ∑ a ∈ range 24, qq g a * softCoulomb (1 / √(dw g + dv g a)) ‖x x_1 - cen g (a / 3)‖ - 22 * (1 / √(2 * Real.pi * dw g)) - slf g / 2 ≤ ∑ i, ∑ i_1 < i, 1 / ‖x i - x i_1‖
    --> ⊢ ∑ x_1, ∑ b ∈ range 24, qq g b * softCoulomb (1 / √(dw g + dv g b)) ‖x x_1 - cen g (b / 3)‖ - ∑ x_1, ∑ a ∈ range 8, nZ a / ‖x x_1 - cen g a‖ + … ≤ ∑ x_1, ∑ j < x_1, 1 / ‖x x_1 - x j‖ - ∑ x_1, ∑ a ∈ range 8, nZ a / ‖x x_1 - cen g a‖ + nR g
    linarith only [o])
  --> m : ∫ (x : Config 22), ((fun a => ∑ i, veff g (a i) * u a ^ 2) + fun x => (nR g - 22 * (1 / √(2 * Real.pi * dw g)) - slf g / 2) * u x ^ 2) x ≤ ∫ (x : Config 22), (molecule 22 11 (nuc g)).potential x * u x ^ 2
  rw [integral_add' J K,integral_finsetSum _ fun i _ => I i,integral_const_mul,n] at m
  --> m : (∑ i, ∫ (a : Config 22), veff g (a i) * u a ^ 2) + … * 1 ≤ …
  rw [energy_eq W t.trial]
  --> ⊢ dlo g ≤ ∑ i, (∫ (x : Config 22), gradSqOf i u x) / (2 * (molecule 22 11 (nuc g)).mass i) + ∫ (x : Fin 22 → Space), (molecule 22 11 (nuc g)).potential x * u x ^ 2
  simp only [show ∀ i,(molecule 22 11 (nuc g)).mass i=1 from fun _ => rfl,mul_one]
  --> ⊢ dlo g ≤ ∑ x, (∫ (x_1 : Config 22), gradSqOf x u x_1) / 2 + …
  push_cast at k
  --> k : (11 * dm g - ∑ a ∈ range 8, dg g a) * 1 + (11 * dm g - ∑ a ∈ range 8, dg g a) * 1 ≤ …
  linarith only [k,m,H.2.2.2.2.1 g hg]
end
end

-- Module Main
theorem Facts.Lib (h : _root_.Facts) : Lib.Facts :=
  ⟨h.1, h.2.1, h.2.2.1, h.2.2.2.1, h.2.2.2.2.1, h.2.2.2.2.2.1, h.2.2.2.2.2.2.1, h.2.2.2.2.2.2.2.1, h.2.2.2.2.2.2.2.2.1, trivial⟩
section
theorem main : Facts → Claim (-43.497) ∧ ¬Claim (48.495) := by
  intro h
  --> h : Facts
  have H := h.Lib
  --> H : Lib.Facts
  have a := lower H (g:=0) (by norm_num)
  --> a : Numerics.dlo 0 ≤ (molecule 22 11 (nuc 0)).groundEnergy
  have b := lower H (g:=1) (by norm_num)
  --> b : Numerics.dlo 1 ≤ (molecule 22 11 (nuc 1)).groundEnergy
  have c := upper H (g:=0) (by norm_num)
  --> c : (molecule 22 11 (nuc 0)).groundEnergy ≤ Numerics.dhi 0
  have d := upper H (g:=1) (by norm_num)
  --> d : (molecule 22 11 (nuc 1)).groundEnergy ≤ Numerics.dhi 1
  rw [show nuc 0 = geometryA from rfl] at a c
  --> a : Numerics.dlo 0 ≤ (molecule 22 11 geometryA).groundEnergy
  --> c : (molecule 22 11 geometryA).groundEnergy ≤ Numerics.dhi 0
  rw [show nuc 1 = geometryB from rfl] at b d
  --> b : Numerics.dlo 1 ≤ (molecule 22 11 geometryB).groundEnergy
  --> d : (molecule 22 11 geometryB).groundEnergy ≤ Numerics.dhi 1
  obtain ⟨e,f⟩ := H.2.2.2.2.2.2.2.2
  --> e : -43.497 < Numerics.dlo 0 - Numerics.dhi 1 ∧ Numerics.dhi 0 - Numerics.dlo 1 < 48.495;  f : True
  unfold Claim quantity
  --> ⊢ -43.497 ≤ (molecule 22 11 geometryA).groundEnergy - (molecule 22 11 geometryB).groundEnergy ∧ ¬48.495 ≤ (molecule 22 11 geometryA).groundEnergy - (molecule 22 11 geometryB).groundEnergy
  constructor <;> linarith
end
```
